# Be₂Li₃H₂: electron repulsion: bounds proved in Lean

## Problem

I want rigorous lower and upper bounds on the electrons' repulsion energy in the ground state of the cluster Be₂Li₃H₂. That is the mean of 1/rᵢⱼ summed over the pairs of electrons, in hartree. The Hamiltonian is the nonrelativistic Coulomb one, with fixed point nuclei, whose positions the Lean file below gives in bohr. If the lowest level is degenerate, I want the least value over its real wave functions.

## Result

The exact value is between 0 and 78.4531.

## The claim in Lean 4

```lean
import Mathlib

open MeasureTheory

abbrev Space := EuclideanSpace ℝ (Fin 3)

/-- `N` quantum particles: their masses, their potential energy, and a condition on their wave function. -/
structure Particles (N : ℕ) where
  mass : Fin N → ℝ
  potential : (Fin N → Space) → ℝ
  Allowed : ((Fin N → Space) → ℝ) → Prop

def Particles.IsState {N : ℕ} (S : Particles N) (ψ : (Fin N → Space) → ℝ) : Prop :=
  ContDiff ℝ (⊤ : ℕ∞) ψ ∧ HasCompactSupport ψ ∧ S.Allowed ψ ∧ ∫ x, ψ x ^ 2 = 1

noncomputable def kinetic {N : ℕ} (mass : Fin N → ℝ) (ψ : (Fin N → Space) → ℝ)
    (x : Fin N → Space) : ℝ :=
  ∑ i, ∑ k, fderiv ℝ ψ x (Pi.single i (EuclideanSpace.single k 1)) ^ 2 / (2 * mass i)

noncomputable def Particles.energy {N : ℕ} (S : Particles N) (ψ : (Fin N → Space) → ℝ) : ℝ :=
  ∫ x, (kinetic S.mass ψ x + S.potential x * ψ x ^ 2)

noncomputable def Particles.groundEnergy {N : ℕ} (S : Particles N) : ℝ :=
  sInf (S.energy '' {ψ | S.IsState ψ})

/-- The Pauli principle for electrons, of which the first `up` have spin up and the rest spin down. -/
def Pauli {N : ℕ} (up : ℕ) (ψ : (Fin N → Space) → ℝ) : Prop :=
  ∀ i j : Fin N, i ≠ j → (i.val < up ↔ j.val < up) → ∀ x, ψ (x ∘ Equiv.swap i j) = -ψ x

/-- The Coulomb energy of electrons at `x`, among nuclei given as (charge, position). -/
noncomputable def coulomb {N : ℕ} (nuclei : List (ℝ × Space)) (x : Fin N → Space) : ℝ :=
  ∑ i, ((∑ j ∈ Finset.Iio i, 1 / ‖x i - x j‖) - (nuclei.map fun n => n.1 / ‖x i - n.2‖).sum)

/-- The Coulomb repulsion of the nuclei, with each pair counted once. -/
noncomputable def nuclearRepulsion : List (ℝ × Space) → ℝ
  | [] => 0
  | n :: rest => (rest.map fun m => n.1 * m.1 / ‖n.2 - m.2‖).sum + nuclearRepulsion rest

/-- `N` electrons, `up` of them with spin up, among fixed nuclei. -/
noncomputable def molecule (N up : ℕ) (nuclei : List (ℝ × Space)) : Particles N where
  mass _ := 1
  potential x := coulomb nuclei x + nuclearRepulsion nuclei
  Allowed := Pauli up

/-- The same particles, with a further condition on their wave function. -/
def Particles.restrict {N : ℕ} (S : Particles N) (P : ((Fin N → Space) → ℝ) → Prop) : Particles N :=
  { S with Allowed := fun ψ => S.Allowed ψ ∧ P ψ }

/-- The same particles, with `V` added to their potential energy. -/
def Particles.perturb {N : ℕ} (S : Particles N) (V : (Fin N → Space) → ℝ) : Particles N :=
  { S with potential := fun x => S.potential x + V x }

/-- The energy levels, by the min-max principle. They are counted from 0, with multiplicity. -/
noncomputable def Particles.level {N : ℕ} (S : Particles N) (k : ℕ) : ℝ :=
  sInf {E | ∃ ψ : Fin (k + 1) → (Fin N → Space) → ℝ, ∀ c : Fin (k + 1) → ℝ, ∑ a, c a ^ 2 = 1 →
    S.IsState (∑ a, c a • ψ a) ∧ S.energy (∑ a, c a • ψ a) ≤ E}

noncomputable def mean {N : ℕ} (f ψ : (Fin N → Space) → ℝ) : ℝ :=
  ∫ x, f x * ψ x ^ 2

/-- The value of `A` in the ground state, or its least value if there are several: the lower limit of
`A ψ` as the energy of `ψ` tends to the lowest. -/
noncomputable def Particles.groundValue {N : ℕ} (S : Particles N) (A : ((Fin N → Space) → ℝ) → ℝ) : ℝ :=
  sSup {a | ∃ ε > 0, ∀ ψ, S.IsState ψ → S.energy ψ ≤ S.groundEnergy + ε → a ≤ A ψ}

/-- The sum of `g` of the distance over the pairs of electrons, with each pair counted once. -/
noncomputable def pairSum {N : ℕ} (g : ℝ → ℝ) (x : Fin N → Space) : ℝ :=
  ∑ i, ∑ j ∈ Finset.Iio i, g ‖x i - x j‖

noncomputable def nuclei : List (ℝ × Space) :=
  [(4, !₂[-1.761, -1.282, -1.934]), (4, !₂[-1.761, -1.282, 1.934]), (3, !₂[2.909, 0.175, 2.345]),
   (3, !₂[-2.876, 2.616, 0]), (3, !₂[2.909, 0.175, -2.345]), (1, !₂[0.135, 1.107, 0]),
   (1, !₂[5.128, 0.256, 0])]

noncomputable def quantity : ℝ :=
  (molecule 19 10 nuclei).groundValue (mean (pairSum fun r => 1 / r))

def Claim (bound : ℝ) : Prop :=
  bound ≤ quantity
```

## Numerical facts

These assertions were checked in ball arithmetic. The proof assumes them, as the proposition `Facts` about exact real numbers, with their definitions in the namespace `Numerics`. A body of `...` stands for an array in the certificate.

```python
# Left out here: 62 repetitive lines, which define qm_gauss_derivative, qm_gauss_coefficient, qm_boys_down, qm_hermite_coulomb, qm_expansion, qm_product, qm_overlap, qm_slopes, qm_triple.

def ZZ(i:Nat)->Real:
 return (real(4) if i==0 else real(4) if i==1 else real(3) if i==2 else real(3) if i==3 else real(3) if i==4 else real(1) if i==5 else real(1))
def XX(i:Nat,k:Nat)->Real:
 return ((real(-1.761) if k==0 else real(-1.282) if k==1 else real(-1.934)) if i==0 else (real(-1.761) if k==0 else real(-1.282) if k==1 else real(1.934)) if i==1 else (real(2.909) if k==0 else real(0.175) if k==1 else real(2.345)) if i==2 else (real(-2.876) if k==0 else real(2.616) if k==1 else real(0)) if i==3 else (real(2.909) if k==0 else real(0.175) if k==1 else real(-2.345)) if i==4 else (real(0.135) if k==0 else real(1.107) if k==1 else real(0)) if i==5 else (real(5.128) if k==0 else real(0.256) if k==1 else real(0)))
MM=70
ee=6.753
def aa(i:Nat)->Real: ...
def cc(i:Nat)->Real: ...
def tt(i:Nat)->Real: ...
def al(i:Nat)->Real: ...
def BB(i:Nat,k:Nat)->Real: ...
def CC(s:Nat,i:Nat,k:Nat)->Real: ...
@table(MM,MM)
def SS(p:Nat,q:Nat)->Real:
 return qm_overlap(al(p),BB(p,0),0,al(q),BB(q,0),0)*qm_overlap(al(p),BB(p,1),0,al(q),BB(q,1),0)*qm_overlap(al(p),BB(p,2),0,al(q),BB(q,2),0)
@table(MM,MM)
def KK(p:Nat,q:Nat)->Real:
 return qm_product(al(p),BB(p,0),0,al(q),BB(q,0),0,0)*qm_product(al(p),BB(p,1),0,al(q),BB(q,1),0,0)*qm_product(al(p),BB(p,2),0,al(q),BB(q,2),0,0)
@table(MM,MM,3)
def PC(p:Nat,q:Nat,k:Nat)->Real:
 return (al(p)*BB(p,k)+al(q)*BB(q,k))/(al(p)+al(q))
@table(MM,MM)
def pp(p:Nat,q:Nat)->Real:
 return al(p)+al(q)
def TT(p:Nat,q:Nat)->Real:
 return qm_slopes(al(p),BB(p,0),0,al(q),BB(q,0),0)*qm_overlap(al(p),BB(p,1),0,al(q),BB(q,1),0)*qm_overlap(al(p),BB(p,2),0,al(q),BB(q,2),0)+qm_overlap(al(p),BB(p,0),0,al(q),BB(q,0),0)*qm_slopes(al(p),BB(p,1),0,al(q),BB(q,1),0)*qm_overlap(al(p),BB(p,2),0,al(q),BB(q,2),0)+qm_overlap(al(p),BB(p,0),0,al(q),BB(q,0),0)*qm_overlap(al(p),BB(p,1),0,al(q),BB(q,1),0)*qm_slopes(al(p),BB(p,2),0,al(q),BB(q,2),0)
def VV(p:Nat,q:Nat,i:Nat)->Real:
 return 2*pi/pp(p,q)*KK(p,q)*boys(0,pp(p,q)*sum((PC(p,q,k)-XX(i,k))**2 for k in range(3)))
def GG(p:Nat,q:Nat,r:Nat,s:Nat)->Real:
 return 2*pi**2*sqrt(pi/(pp(p,q)+pp(r,s)))/(pp(p,q)*pp(r,s))*KK(p,q)*KK(r,s)*boys(0,pp(p,q)*pp(r,s)/(pp(p,q)+pp(r,s))*sum((PC(p,q,k)-PC(r,s,k))**2 for k in range(3)))
@table(10,10)
def W0(i:Nat,j:Nat)->Real:
 return 0 if j<i else sum(CC(0,j,p)*sum(SS(p,q)*CC(0,i,q) for q in range(MM)) for p in range(MM))-sum(W0(k,j)*W0(k,i)/W0(k,k) for k in range(i))
@table(10,MM)
def U0(i:Nat,p:Nat)->Real:
 return (CC(0,i,p)-sum(W0(k,i)/sqrt(W0(k,k))*U0(k,p) for k in range(i)))/sqrt(W0(i,i))
@table(MM,MM)
def D0(p:Nat,q:Nat)->Real:
 return sum(U0(i,p)*U0(i,q) for i in range(10))
assert all(0<W0(i,i) for i in range(10))
@table(9,9)
def W1(i:Nat,j:Nat)->Real:
 return 0 if j<i else sum(CC(1,j,p)*sum(SS(p,q)*CC(1,i,q) for q in range(MM)) for p in range(MM))-sum(W1(k,j)*W1(k,i)/W1(k,k) for k in range(i))
@table(9,MM)
def U1(i:Nat,p:Nat)->Real:
 return (CC(1,i,p)-sum(W1(k,i)/sqrt(W1(k,k))*U1(k,p) for k in range(i)))/sqrt(W1(i,i))
@table(MM,MM)
def D1(p:Nat,q:Nat)->Real:
 return sum(U1(i,p)*U1(i,q) for i in range(9))
assert all(0<W1(i,i) for i in range(9))
EE=sum((D0(p,q)+D1(p,q))*(TT(p,q)/2-sum(ZZ(i)*VV(p,q,i) for i in range(7))) for p in range(MM) for q in range(MM))+sum(((D0(p,q)+D1(p,q))*(D0(r,s)+D1(r,s))-D0(p,s)*D0(q,r)-D1(p,s)*D1(q,r))*GG(p,q,r,s) for p in range(MM) for q in range(MM) for r in range(MM) for s in range(MM))/2
@table(7)
def zz(i:Nat)->Real:
 return ZZ(i)/cc(i)
@table(7)
def mm(i:Nat)->Real:
 return cc(i)*(zz(i)**2*(4-3*tt(i))/8+3*aa(i))
def ww(i:Nat)->Real:
 return cc(i)*tt(i)*(3*zz(i)**5/(8*pi))
def rho(i:Nat)->Real:
 return 1.5/zz(i)
def nn(i:Nat)->Real:
 return exp(2*aa(i)*rho(i)**2)/((zz(i)+2*aa(i)*rho(i))**3/pi)
def ex(i:Nat,r:Real)->Real:
 return exp(-(2*aa(i)*r**2))
def ub(i:Nat,l:Real,h:Real)->Real:
 return ZZ(i)*((1-ex(i,h))/l if 0.1<l else 2*aa(i)*h)+mm(i)*ex(i,l)-2*cc(i)*aa(i)**2*l**2*ex(i,h)
def dd(i:Nat,x:Real,y:Real,z:Real)->Real:
 return sqrt((x-XX(i,0))**2+(y-XX(i,1))**2+(z-XX(i,2))**2)
def tree(n:Nat,x:Real,y:Real,z:Real,s:Real)->Nat:
 return 1 if n==0 else 0 if sum(cc(i)*ex(i,max(0,dd(i,x,y,z)-1.74*s)) for i in range(7))<=1 and sum(ub(i,max(0,dd(i,x,y,z)-1.74*s),dd(i,x,y,z)+1.74*s) for i in range(7))<=ee else sum(tree(n-1,x+(real(i)-0.5)*s,y+(real(j)-0.5)*s,z+(real(k)-0.5)*s,s/2) for i in range(2) for j in range(2) for k in range(2))
assert all(0<al(i) for i in range(MM))
assert all(0<aa(i) and 0<cc(i) and 0<tt(i) and tt(i)<1 and 0<ZZ(i) and 0<mm(i) and all(abs(XX(i,k))<6 for k in range(3)) for i in range(7))
assert tree(22,0,0,0,30)==0
assert sum(cc(i)*ex(i,24) for i in range(7))<=1
assert sum(ZZ(i)*(1/24)+mm(i)*ex(i,24) for i in range(7))<=ee
assert show(EE+19*ee+2*sum(ww(i)*nn(i) for i in range(7)))<78.453
```

The certificate's arrays, by value or by size: aa: 7; cc: 7; tt: 7; al: 70; BB: 70 × 3; CC: 2 × 70 × 70.

The calls to `show` printed:

```text
[78.38456729845369912152064 +/- 2.53e-24]
```

## Proof

Comments that start with `-->` or `/->` are Lean's own output: what is new in the first goal and its hypotheses before the next tactic, apart from very long entries. In them, … is a subterm that hasn't changed since that goal or hypothesis was last shown.

```lean
-- Left out here: 1339 repetitive declarations (Config, unit, unitOf, …, Facts).
section
section
open QM Numerics Finset
theorem gc0 (x):qm_gauss_coefficient 0 0 x=1 := by rw [qm_gauss_coefficient];simp
theorem bd0 (n x e t):qm_boys_down n 0 x e t=t := by rw [qm_boys_down];simp
noncomputable def pt (X:ℕ→ℕ→ℝ) (i:ℕ):Space := !₂[X i 0,X i 1,X i 2]
noncomputable def bas (p:ℕ) := gto (al p) (pt BB p) 0
theorem nuc (y:Space) : (nuclei.map fun n=>n.1/‖y-n.2‖).sum=∑ i∈range 7,ZZ i/‖y-pt XX i‖ := by
  rw [show nuclei=nucleiOf 7 ZZ XX from rfl,sum_nucleiOf];rfl
theorem upper (a:∀i<10,0<W0 i i) (b:∀i<9,0<W1 i i) (c:∀i<MM,0<al i) : (molecule 19 10 nuclei).groundEnergy  ≤  nuclearRepulsion nuclei+EE := by
  have t:∀p<MM,Trial (bas p) := fun p hp=>by
    --> p : ℕ;  hp : p < MM  ⊢ Trial (bas p)
    have := c p hp
    --> this : 0 < al p
    unfold bas; /-> ⊢ Trial (gto (al p) (pt BB p) 0) -/ fun_prop (disch:=assumption)
  have s:∀p<MM,∀q<MM,∫y,bas p y*bas q y=SS p q := fun p hp q hq=>by
    --> p : ℕ;  hp : p < MM;  q : ℕ;  hq : q < MM  ⊢ ∫ (y : Space), bas p y * bas q y = SS p q
    unfold bas;rw [gto_overlap (add_pos (c p hp) (c q hq)),Fin.prod_univ_three];/-> ⊢ qm_overlap (al p) ((pt BB p).ofLp 0) (0 0) (al q) ((pt BB q).ofLp 0) (0 0) * qm_overlap (al p) ((pt BB p).ofLp 1) (0 1) (al q) ((pt BB q).ofLp 1) (0 1) * qm_overlap (al p) ((pt BB p).ofLp 2) (0 2) (al q) ((pt BB q).ofLp 2) (0 2) = SS p q -/ rfl
  have A := orbitals_of_gramSchmidt (U:=U0) t SS (CC 0) W0 s (fun j _ i h=>by rw [W0];simp [h.not_gt,Finset.sum_range]) (fun i p=>by rw [U0];try simp [Finset.sum_range]) a
  --> A : Orbitals 10 (combine MM bas U0)
  have B := orbitals_of_gramSchmidt (U:=U1) t SS (CC 1) W1 s (fun j _ i h=>by rw [W1];simp [h.not_gt,Finset.sum_range]) (fun i p=>by rw [U1];try simp [Finset.sum_range]) b
  --> B : Orbitals 9 (combine MM bas U1)
  have e := (elements_molecule 19 10 nuclei).density (P:=D0) (Q:=D1) t A B rfl (fun _ _=>rfl) (fun _ _=>rfl)
  obtain ⟨x,y,z⟩ := occupy_spec (N:=19) A B rfl
  --> x : Trial (occupy 19 10 (combine MM bas U0) (combine MM bas U1))
  --> y : Pauli 10 (occupy 19 10 (combine MM bas U0) (combine MM bas U1))
  --> z : ∫ (x : Config 19), occupy 19 10 (combine MM bas U0) (combine MM bas U1) x ^ 2 = 1
  apply (regular_molecule 19 10 nuclei).groundEnergy_le ((smoothable_pauli 10).admits x y) (by rw [z];/-> ⊢ 0 < 1 -/ norm_num)
  --> ⊢ (molecule 19 10 nuclei).energy (occupy 19 10 (combine MM bas U0) (combine MM bas U1)) ≤ (nuclearRepulsion nuclei + EE) * ∫ (x : Config 19), occupy 19 10 (combine MM bas U0) (combine MM bas U1) x ^ 2
  rw [z,←form_self,e,mul_one,add_assoc,EE]
  apply le_of_eq
  refine congrArg _ (congrArg₂ _ ?_ (congrArg (·/2) ?_))
  --> ⊢ ∑ p ∈ range MM, ∑ q ∈ range MM, (D0 p q + D1 p q) * form₁ (fun y => -(List.map (fun n => n.1 / ‖y - n.2‖) nuclei).sum) (bas p) (bas q) = ∑ p ∈ range MM, ∑ q ∈ range MM, (D0 p q + D1 p q) * (TT p q / 2 - ∑ i ∈ range 7, ZZ i * VV p q i)
  all_goals refine sum_congr rfl fun p hp=>sum_congr rfl fun q hq=>?_
  --> p : ℕ;  hp : p ∈ range MM;  q : ℕ;  hq : q ∈ range MM
  --> ⊢ (D0 p q + D1 p q) * form₁ (fun y => -(List.map (fun n => n.1 / ‖y - n.2‖) nuclei).sum) (bas p) (bas q) = (D0 p q + D1 p q) * (TT p q / 2 - ∑ i ∈ range 7, ZZ i * VV p q i)
  all_goals rw [mem_range] at hp hq; have h := add_pos (c p hp) (c q hq)
  --> hp : p < MM;  hq : q < MM;  h : 0 < al p + al q
  · congr 1
    --> ⊢ … = TT p q / 2 - ∑ i ∈ range 7, ZZ i * VV p q i
    have tp:=t p hp
    --> tp : Trial (bas p)
    have tq:=t q hq
    --> tq : Trial (bas q)
    have v (i):∫x,1/‖x-pt XX i‖*(bas p x*bas q x)=VV p q i := by
      unfold bas;rw [gto_coulomb h]
      --> ⊢ (2 * Real.pi / (al p + al q) * hermiteSum (al p) (pt BB p) 0 (al q) (pt BB q) 0 fun t => hermiteCoulomb 0 (al p + al q) t (productCentre (al p) (pt BB p) (al q) (pt BB q) - pt XX i)) = VV p q i
      simp [hermiteSum,hermiteCoulomb_eq,qm_hermite_coulomb,gc0,bd0,VV,KK,pp,PC,pt,productCentre,EuclideanSpace.norm_sq_eq,Fin.sum_univ_three,sum_range_succ,mul_assoc]
    have k:∑k,∫x,pd (unit k) (bas p) x*pd (unit k) (bas q) x=TT p q := by
      simp [bas,gto_slopes h,Fin.sum_univ_three,Fin.prod_univ_three,TT,pt]
    simp only [←v,←k,form₁,nuc,←integral_const_mul]
    --> ⊢ ∫ (x : Space), ∑ k, pd (unit k) (bas p) x * pd (unit k) (bas q) x / 2 + (-∑ i ∈ range 7, ZZ i / ‖x - pt XX i‖) * (bas p x * bas q x) = (∑ k, ∫ (x : Space), pd (unit k) (bas p) x * pd (unit k) (bas q) x) / 2 - ∑ x ∈ range 7, ∫ (a : Space), ZZ x * (1 / ‖a - pt XX x‖ * (bas p a * bas q a))
    rw [←integral_finsetSum _ (by intros;fun_prop),←integral_finsetSum _ (by intros;fun_prop),←integral_div,←integral_sub (by fun_prop) (by fun_prop)]
    --> ⊢ … = ∫ (a : Space), (∑ i, pd (unit i) (bas p) a * pd (unit i) (bas q) a) / 2 - ∑ i ∈ range 7, ZZ i * (1 / ‖a - pt XX i‖ * (bas p a * bas q a))
    congr 1;ext x;simp only [sum_range_succ,sum_range_zero,Fin.sum_univ_three];ring
  --> hp : p < MM;  hq : q < MM;  h : 0 < al p + al q
  --> ⊢ ∑ r ∈ range MM, ∑ s ∈ range MM, ((D0 p q + D1 p q) * (D0 r s + D1 r s) - D0 p s * D0 q r - D1 p s * D1 q r) * ∫ (y : Space) (z : Space), (bas p * bas q) y * (bas r * bas s) z / ‖y - z‖ = ∑ r ∈ range MM, ∑ s ∈ range MM, ((D0 p q + D1 p q) * (D0 r s + D1 r s) - D0 p s * D0 q r - D1 p s * D1 q r) * GG p q r s
  · refine sum_congr rfl fun r hr=>sum_congr rfl fun s hs=>?_
    --> r : ℕ;  hr : r ∈ range MM;  s : ℕ;  hs : s ∈ range MM
    --> ⊢ ((D0 p q + D1 p q) * (D0 r s + D1 r s) - D0 p s * D0 q r - D1 p s * D1 q r) * ∫ (y : Space) (z : Space), (bas p * bas q) y * (bas r * bas s) z / ‖y - z‖ = ((D0 p q + D1 p q) * (D0 r s + D1 r s) - D0 p s * D0 q r - D1 p s * D1 q r) * GG p q r s
    congr 1
    --> ⊢ ∫ (y : Space) (z : Space), (bas p * bas q) y * (bas r * bas s) z / ‖y - z‖ = GG p q r s
    simp only [Pi.mul_apply,bas]
    --> ⊢ ∫ (y : Space) (z : Space), gto (al p) (pt BB p) 0 y * gto (al q) (pt BB q) 0 y * (gto (al r) (pt BB r) 0 z * gto (al s) (pt BB s) 0 z) / ‖y - z‖ = GG p q r s
    rw [gto_repulsion h (add_pos (c r (mem_range.1 hr)) (c s (mem_range.1 hs)))]
    simp [hermiteSum,hermiteCoulomb_eq,qm_hermite_coulomb,gc0,bd0,GG,KK,pp,PC,pt,productCentre,EuclideanSpace.norm_sq_eq,Fin.sum_univ_three,sum_range_succ,mul_assoc]
def Ok (i:ℕ):Prop := 0<aa i∧0<cc i∧0<tt i∧tt i<1∧0<ZZ i∧0< mm i∧∀k<3,|XX i k|<6
noncomputable def qq (i:ℕ) (r:ℝ) := ZZ i*((1-ex i r)/r)+mm i*ex i r-2*cc i*aa i^2*r^2*ex i r
def Good (x:Space):Prop := ∑i∈range 7,cc i*ex i ‖x-pt XX i‖ ≤ 1 ∧ ∑i∈range 7,qq i ‖x-pt XX i‖ ≤ ee
theorem exP (i r):0<ex i r := Real.exp_pos _
theorem exM {i l r} (o:Ok i) (a:0 ≤ l) (b:l ≤ r):ex i r ≤ ex i l := by
  have:=o.1
  --> this : 0 < aa i
  unfold ex;/-> ⊢ Real.exp (-(2 * aa i * r ^ 2)) ≤ Real.exp (-(2 * aa i * l ^ 2)) -/ gcongr
theorem qub {i l r h} (o:Ok i) (a:0 ≤ l) (b:l ≤ r) (c:r ≤ h):qq i r ≤ ub i l h := by
  have r0:=a.trans b
  --> r0 : 0 ≤ r
  have e:=exM o a b
  --> e : ex i r ≤ ex i l
  have f:=exM o r0 c
  --> f : ex i h ≤ ex i r
  have g:ex i h ≤ 1 := by simpa [ex] using exM o le_rfl (r0.trans c)
  have:=exP i h
  --> this : 0 < ex i h
  obtain ⟨o1,o2,_,_,o3,o4,_⟩:=o
  --> o1 : 0 < aa i;  o2 : 0 < cc i;  left✝¹ : 0 < tt i;  left✝ : tt i < 1;  o3 : 0 < ZZ i;  o4 : 0 < mm i
  --> right✝ : ∀ k < 3, |XX i k| < 6
  unfold qq ub
  --> ⊢ ZZ i * ((1 - ex i r) / r) + mm i * ex i r - 2 * cc i * aa i ^ 2 * r ^ 2 * ex i r ≤ (ZZ i * if 0.1 < l then (1 - ex i h) / l else 2 * aa i * h) + mm i * ex i l - 2 * cc i * aa i ^ 2 * l ^ 2 * ex i h
  refine sub_le_sub (add_le_add (mul_le_mul_of_nonneg_left ?_ o3.le) (by gcongr)) (by gcongr)
  --> ⊢ (1 - ex i r) / r ≤ if 0.1 < l then (1 - ex i h) / l else 2 * aa i * h
  split_ifs with k
  --> k : 0.1 < l  ⊢ (1 - ex i r) / r ≤ (1 - ex i h) / l
  · apply div_le_div₀ <;> linarith
  --> k : ¬0.1 < l  ⊢ (1 - ex i r) / r ≤ 2 * aa i * h
  · refine le_trans (b:=2*aa i*r) (div_le_of_le_mul₀ r0 (by positivity) ?_) (by gcongr)
    --> ⊢ 1 - ex i r ≤ 2 * aa i * r * r
    unfold ex;/-> ⊢ 1 - Real.exp (-(2 * aa i * r ^ 2)) ≤ 2 * aa i * r * r -/ linarith [Real.add_one_le_exp (-(2*aa i*r^2))]
theorem treeG (o:∀i<7,Ok i) (p:Space) (n:ℕ):∀x y z s,tree n x y z s=0→|p 0-x| ≤ s→|p 1-y| ≤ s→|p 2-z| ≤ s→Good p := by
  induction n with
  --> ⊢ ∀ (x y z s : ℝ), tree 0 x y z s = 0 → |p.ofLp 0 - x| ≤ s → |p.ofLp 1 - y| ≤ s → |p.ofLp 2 - z| ≤ s → Good p
  | zero => intro x y z s h;rw [tree] at h;/-> x y z s : ℝ;  h : (if 0 = 0 then 1 else if ∑ i ∈ range 7, cc i * ex i (max 0 (dd i x y z - 1.74 * s)) ≤ 1 ∧ ∑ i ∈ range 7, ub i (max 0 (dd i x y z - 1.74 * s)) (dd i x y z + 1.74 * s) ≤ ee then 0 else ∑ i ∈ range 2, ∑ j ∈ range 2, ∑ k ∈ range 2, tree (0 - 1) (x + (↑i - 0.5) * s) (y + (↑j - 0.5) * s) (z + (↑k - 0.5) * s) (s / 2)) = 0 -/ simp at h
  | succ n ih =>
    --> ih : ∀ (x y z s : ℝ), tree n x y z s = 0 → |p.ofLp 0 - x| ≤ s → |p.ofLp 1 - y| ≤ s → |p.ofLp 2 - z| ≤ s → Good p
    --> ⊢ ∀ (x y z s : ℝ), tree (n + 1) x y z s = 0 → …
    intro x y z s h a b c
    --> x y z s : ℝ;  h : tree (n + 1) x y z s = 0;  a : |p.ofLp 0 - x| ≤ s;  b : |p.ofLp 1 - y| ≤ s
    --> c : |p.ofLp 2 - z| ≤ s
    rw [tree,if_neg (by omega)] at h
    --> h : (if ∑ i ∈ range 7, cc i * ex i (max 0 (dd i x y z - 1.74 * s)) ≤ 1 ∧ ∑ i ∈ range 7, ub i (max 0 (dd i x y z - 1.74 * s)) (dd i x y z + 1.74 * s) ≤ ee then 0 else ∑ i ∈ range 2, ∑ j ∈ range 2, ∑ k ∈ range 2, tree (n + 1 - 1) (x + (↑i - 0.5) * s) (y + (↑j - 0.5) * s) (z + (↑k - 0.5) * s) (s / 2)) = 0
    split_ifs at h with k
    --> k : ∑ i ∈ range 7, cc i * ex i (max 0 (dd i x y z - 1.74 * s)) ≤ 1 ∧ ∑ i ∈ range 7, ub i (max 0 (dd i x y z - 1.74 * s)) (dd i x y z + 1.74 * s) ≤ ee
    --> h : 0 = 0
    · have s0:=(abs_nonneg _).trans a
      --> s0 : 0 ≤ s
      have d:‖p-!₂[x,y,z]‖ ≤ 1.74*s := by
        apply le_of_sq_le_sq _ (by positivity)
        --> ⊢ ‖p - !₂[x, y, z]‖ ^ 2 ≤ (1.74 * s) ^ 2
        have f (t:ℝ) (h:|t| ≤ s):t^2 ≤ s^2 := sq_le_sq' (abs_le.1 h).1 (abs_le.1 h).2
        simp [EuclideanSpace.norm_sq_eq,Fin.sum_univ_three]
        --> ⊢ (p.ofLp 0 - x) ^ 2 + (p.ofLp 1 - y) ^ 2 + (p.ofLp 2 - z) ^ 2 ≤ (1.74 * s) ^ 2
        nlinarith [f _ a,f _ b,f _ c,sq_nonneg s]
      have e (i):|‖p-pt XX i‖-dd i x y z| ≤ 1.74*s := by
        rw [show dd i x y z=‖!₂[x,y,z]-pt XX i‖ by simp [dd,pt,EuclideanSpace.norm_eq,Fin.sum_univ_three]]
        --> ⊢ |‖p - pt XX i‖ - ‖!₂[x, y, z] - pt XX i‖| ≤ 1.74 * s
        exact (abs_norm_sub_norm_le _ _).trans (by rwa [sub_sub_sub_cancel_right])
      have l (i):max 0 (dd i x y z-1.74*s) ≤ ‖p-pt XX i‖ := max_le (norm_nonneg _) (by linarith [(abs_le.1 (e i)).1])
      refine ⟨le_trans (sum_le_sum fun i hi=>?_) k.1,le_trans (sum_le_sum fun i hi=>?_) k.2⟩
      --> i : ℕ;  hi : i ∈ range 7  ⊢ cc i * ex i ‖p - pt XX i‖ ≤ cc i * ex i (max 0 (dd i x y z - 1.74 * s))
      all_goals have O:=o i (mem_range.1 hi)
      --> O : Ok i
      · exact mul_le_mul_of_nonneg_left (exM O (le_max_left _ _) (l i)) O.2.1.le
      --> O : Ok i  ⊢ qq i ‖p - pt XX i‖ ≤ ub i (max 0 (dd i x y z - 1.74 * s)) (dd i x y z + 1.74 * s)
      · exact qub O (le_max_left _ _) (l i) (by linarith [(abs_le.1 (e i)).2])
    --> k : ¬(∑ i ∈ range 7, cc i * ex i (max 0 (dd i x y z - 1.74 * s)) ≤ 1 ∧ ∑ i ∈ range 7, ub i (max 0 (dd i x y z - 1.74 * s)) (dd i x y z + 1.74 * s) ≤ ee)
    --> h : ∑ i ∈ range 2, ∑ j ∈ range 2, ∑ k ∈ range 2, tree (n + 1 - 1) (x + (↑i - 0.5) * s) (y + (↑j - 0.5) * s) (z + (↑k - 0.5) * s) (s / 2) = 0
    · have f (u v:ℝ) (h:|u-v| ≤ s):∃i:Fin 2,|u-(v+((i.val:ℝ)-0.5)*s)| ≤ s/2 := by
        rw [abs_le] at h
        --> h : -s ≤ u - v ∧ u - v ≤ s
        rcases le_total u v with g|g
        --> g : u ≤ v
        · use 0;rw [abs_le];/-> ⊢ -(s / 2) ≤ u - (v + (↑↑0 - 0.5) * s) ∧ u - (v + (↑↑0 - 0.5) * s) ≤ s / 2 -/ constructor <;> norm_num <;> linarith
        --> g : v ≤ u
        · use 1;rw [abs_le];/-> ⊢ -(s / 2) ≤ u - (v + (↑↑1 - 0.5) * s) ∧ u - (v + (↑↑1 - 0.5) * s) ≤ s / 2 -/ constructor <;> norm_num <;> linarith
      obtain ⟨i,a⟩:=f _ _ a
      --> i : Fin 2;  a : |p.ofLp 0 - (x + (↑↑i - 0.5) * s)| ≤ s / 2
      obtain ⟨j,b⟩:=f _ _ b
      --> j : Fin 2;  b : |p.ofLp 1 - (y + (↑↑j - 0.5) * s)| ≤ s / 2
      obtain ⟨k,c⟩:=f _ _ c
      --> k : Fin 2;  c : |p.ofLp 2 - (z + (↑↑k - 0.5) * s)| ≤ s / 2
      simp only [sum_eq_zero_iff] at h
      --> h : ∀ i ∈ range 2, ∀ i_1 ∈ range 2, ∀ i_2 ∈ range 2, tree (n + 1 - 1) (x + (↑i - 0.5) * s) (y + (↑i_1 - 0.5) * s) (z + (↑i_2 - 0.5) * s) (s / 2) = 0
      exact ih _ _ _ _ (h i (by simp only [mem_univ,mem_range,Fin.is_lt]) j (by simp only [mem_univ,mem_range,Fin.is_lt]) k (by simp only [mem_univ,mem_range,Fin.is_lt])) a b c
theorem everyw (o:∀i<7,Ok i) (t:tree 22 0 0 0 30=0) (f:∑i∈range 7,cc i*ex i 24 ≤ 1) (g:∑i∈range 7,(ZZ i*(1/24)+mm i*ex i 24) ≤ ee) (p):Good p := by
  by_cases h:∀k,|p k| ≤ 30
  --> h : ∀ (k : Fin 3), |p.ofLp k| ≤ 30
  · apply treeG o p _ _ _ _ _ t <;> simpa using h _
  --> h : ¬∀ (k : Fin 3), |p.ofLp k| ≤ 30
  push Not at h
  --> h : ∃ k, 30 < |p.ofLp k|
  obtain ⟨k,h⟩:=h
  --> k : Fin 3;  h : 30 < |p.ofLp k|
  have l (i) (O:Ok i):24 ≤ ‖p-pt XX i‖ := by
    have a:=O.2.2.2.2.2.2 k k.2
    --> a : |XX i ↑k| < 6
    have b:|p k-pt XX i k| ≤ _:=PiLp.norm_apply_le (p-pt XX i) k
    --> b : |p.ofLp k - (pt XX i).ofLp k| ≤ ‖p - pt XX i‖
    rw [show pt XX i k=XX i k by fin_cases k <;> rfl] at b
    --> b : |p.ofLp k - XX i ↑k| ≤ ‖p - pt XX i‖
    linarith [abs_sub_abs_le_abs_sub (p k) (XX i k)]
  refine ⟨le_trans (sum_le_sum fun i hi=>?_) f,le_trans (sum_le_sum fun i hi=>?_) g⟩
  --> i : ℕ;  hi : i ∈ range 7  ⊢ cc i * ex i ‖p - pt XX i‖ ≤ cc i * ex i 24
  all_goals
    have O:=o i (mem_range.1 hi)
    have L:=l i O
    have e:=exM O (by norm_num) L
    have P:=exP i ‖p-pt XX i‖
    obtain ⟨o1,o2,_,_,o3,o4,_⟩:=O
  --> L : 24 ≤ ‖p - pt XX i‖;  e : ex i ‖p - pt XX i‖ ≤ ex i 24;  P : 0 < ex i ‖p - pt XX i‖;  o1 : 0 < aa i
  --> o2 : 0 < cc i;  left✝¹ : 0 < tt i;  left✝ : tt i < 1;  o3 : 0 < ZZ i;  o4 : 0 < mm i
  --> right✝ : ∀ k < 3, |XX i k| < 6
  · gcongr
  --> L : 24 ≤ ‖p - pt XX i‖;  e : ex i ‖p - pt XX i‖ ≤ ex i 24;  P : 0 < ex i ‖p - pt XX i‖;  o1 : 0 < aa i
  --> o2 : 0 < cc i;  left✝¹ : 0 < tt i;  left✝ : tt i < 1;  o3 : 0 < ZZ i;  o4 : 0 < mm i
  --> right✝ : ∀ k < 3, |XX i k| < 6  ⊢ qq i ‖p - pt XX i‖ ≤ ZZ i * (1 / 24) + mm i * ex i 24
  · refine (sub_le_self _ (by positivity)).trans ?_
    --> ⊢ ZZ i * ((1 - ex i ‖p - pt XX i‖) / ‖p - pt XX i‖) + mm i * ex i ‖p - pt XX i‖ ≤ ZZ i * (1 / 24) + mm i * ex i 24
    gcongr;/-> ⊢ 1 - ex i ‖p - pt XX i‖ ≤ 1 -/ linarith
noncomputable def chi (i:ℕ) (x:Space) := Real.exp (-aa i*‖x-pt XX i‖^2)
noncomputable def orb (i:ℕ) (x:Space) := Real.exp (-zz i*‖x-pt XX i‖)*chi i x
theorem chiE (i x):ex i ‖x-pt XX i‖=chi i x^2 := by
  rw [chi,←Real.exp_nat_mul,ex];congr 1;push_cast;/-> ⊢ -(2 * aa i * ‖x - pt XX i‖ ^ 2) = 2 * (-aa i * ‖x - pt XX i‖ ^ 2) -/ ring
theorem chiT {i} (o:Ok i):Trial (chi i) := by
  have:=o.1
  --> this : 0 < aa i
  unfold chi;/-> ⊢ Trial fun x => Real.exp (-aa i * ‖x - pt XX i‖ ^ 2) -/ fun_prop (disch:=positivity)
theorem zP {i} (o:Ok i):0<zz i := div_pos o.2.2.2.2.1 o.2.1
noncomputable def den (i:ℕ) (u:Space→ℝ) (x:Space) := cc i*ex i ‖x-pt XX i‖*(gradSq u x/2)+(qq i ‖x-pt XX i‖-ZZ i/‖x-pt XX i‖)*u x^2
theorem loc {i u} (o:Ok i) (hu:Test u):Integrable (den i u) ∧ 0 ≤ (∫x,den i u x)+ww i*(∫x,orb i x*u x)^2 := by
  have T:=chiT o
  --> T : Trial (chi i)
  have ut:=hu.trial
  --> ut : Trial u
  have N:ContDiff ℝ (⊤:ℕ∞) fun x:Space=>‖x-pt XX i‖^2 := (contDiff_id.sub contDiff_const).norm_sq ℝ
  have S:ContDiff ℝ (⊤:ℕ∞) (chi i) := (contDiff_const.mul N).exp
  have D:=S.differentiable (by simp)
  --> D : Differentiable ℝ (chi i)
  have d (k):pd (unit k) (chi i)=fun x=>(-2*aa i)*(chi i x*(x k-pt XX i k)) := by
    ext x;unfold chi
    --> x : Space
    --> ⊢ pd (unit k) (fun x => Real.exp (-aa i * ‖x - pt XX i‖ ^ 2)) x = -2 * aa i * (Real.exp (-aa i * ‖x - pt XX i‖ ^ 2) * (x.ofLp k - (pt XX i).ofLp k))
    rw [pd_exp ((N.differentiable (by simp) x).const_mul _),pd_const_mul,pd_norm_sq];/-> ⊢ … * (-aa i * (2 * (x.ofLp k - (pt XX i).ofLp k))) = … -/ ring
  have d2 (k x):pd (unit k) (pd (unit k) (chi i)) x=chi i x*(4*aa i^2*(x k-pt XX i k)^2-2*aa i) := by
    rw [d,pd_const_mul,pd_mul (D x) (by fun_prop),d,pd_sub (by fun_prop) (by fun_prop),pd_coord,pd_const];simp;/-> ⊢ -(2 * aa i * (-(2 * aa i * (chi i x * (x.ofLp k - (pt XX i).ofLp k)) * (x.ofLp k - (pt XX i).ofLp k)) + chi i x)) = … -/ ring
  have v:=hu.smooth_mul S
  --> v : Test fun x => chi i x * u x
  have g:=hydrogen_gap (zP o) (pt XX i) v
  --> g : (-zz i ^ 2 / 8 * ∫ (x : Space), (chi i x * u x) ^ 2) - 3 * zz i ^ 5 / (8 * Real.pi) * (∫ (x : Space), Real.exp (-zz i * ‖x - pt XX i‖) * (chi i x * u x)) ^ 2 ≤ form₁ (fun x => -zz i / ‖x - pt XX i‖) (fun x => chi i x * u x) fun x => chi i x * u x
  have c:=coulomb_le v (pt XX i) (zz i)
  --> c : 2 * zz i * ∫ (x : Space), 1 / ‖x - pt XX i‖ * (chi i x * u x) ^ 2 ≤ (∫ (x : Space), gradSq (fun x => chi i x * u x) x) + zz i ^ 2 * ∫ (x : Space), (chi i x * u x) ^ 2
  rw [form₁_self (by fun_prop) v.trial] at g
  --> g : … ≤ (∫ (x : Space), gradSq (fun x => chi i x * u x) x) / 2 + ∫ (x : Space), -zz i / ‖x - pt XX i‖ * (chi i x * u x) ^ 2
  let K:=fun x=>∑k,(chi i x^2*pd (unit k) u x^2-chi i x*(chi i x*(4*aa i^2*(x k-pt XX i k)^2-2*aa i))*u x^2)
  have KI:Integrable K := by unfold K;/-> ⊢ Integrable (fun x => ∑ k, (chi i x ^ 2 * pd (unit k) u x ^ 2 - chi i x * (chi i x * (4 * aa i ^ 2 * (x.ofLp k - (pt XX i).ofLp k) ^ 2 - 2 * aa i)) * u x ^ 2)) volume -/ fun_prop
  have k:∫x,gradSq (fun x=>chi i x*u x) x=∫x,K x := by
    unfold gradSq K
    --> ⊢ ∫ (x : Space), ∑ k, pd (unit k) (fun x => chi i x * u x) x ^ 2 = ∫ (x : Space), ∑ k, (chi i x ^ 2 * pd (unit k) u x ^ 2 - chi i x * (chi i x * (4 * aa i ^ 2 * (x.ofLp k - (pt XX i).ofLp k) ^ 2 - 2 * aa i)) * u x ^ 2)
    rw [integral_finsetSum _ (by intros;fun_prop),integral_finsetSum _ (by intros;/-> i✝ : Fin 3;  a✝ : i✝ ∈ univ  ⊢ Integrable (fun x => chi i x ^ 2 * pd (unit i✝) u x ^ 2 - chi i x * (chi i x * (4 * aa i ^ 2 * (x.ofLp i✝ - (pt XX i).ofLp i✝) ^ 2 - 2 * aa i)) * u x ^ 2) volume -/ fun_prop)]
    --> ⊢ ∑ i_1, ∫ (a : Space), pd (unit i_1) (fun x => chi i x * u x) a ^ 2 = ∑ i_1, ∫ (a : Space), chi i a ^ 2 * pd (unit i_1) u a ^ 2 - chi i a * (chi i a * (4 * aa i ^ 2 * (a.ofLp i_1 - (pt XX i).ofLp i_1) ^ 2 - 2 * aa i)) * u a ^ 2
    refine sum_congr rfl fun k _=>?_
    --> k : Fin 3;  x✝ : k ∈ univ
    --> ⊢ ∫ (a : Space), pd (unit k) (fun x => chi i x * u x) a ^ 2 = ∫ (a : Space), chi i a ^ 2 * pd (unit k) u a ^ 2 - chi i a * (chi i a * (4 * aa i ^ 2 * (a.ofLp k - (pt XX i).ofLp k) ^ 2 - 2 * aa i)) * u a ^ 2
    rw [integral_pd_mul_sq S hu,integral_sub (by fun_prop) (by fun_prop)];/-> ⊢ (∫ (x : Space), chi i x ^ 2 * pd (unit k) u x ^ 2) - ∫ (x : Space), chi i x * pd (unit k) (pd (unit k) (chi i)) x * u x ^ 2 = (∫ (a : Space), chi i a ^ 2 * pd (unit k) u a ^ 2) - ∫ (a : Space), … -/ simp only [d2]
  have Z:ZZ i=cc i*zz i := by have:=o.2.1;unfold zz;/-> this : 0 < cc i  ⊢ ZZ i = cc i * (ZZ i / cc i) -/ field_simp
  have e:den i u=fun x=>cc i/2*K x-cc i*zz i*(1/‖x-pt XX i‖*(chi i x*u x)^2)+cc i*(zz i^2*(4-3*tt i)/8)*(chi i x*u x)^2 := by
    ext x
    --> x : Space  ⊢ den i u x = …
    simp only [den,qq,chiE,K,gradSq,mm,Z,EuclideanSpace.norm_sq_eq,Fin.sum_univ_three,Real.norm_eq_abs,sq_abs,PiLp.sub_apply];ring
  clear_value K
  rw [e];refine ⟨by fun_prop,?_⟩
  --> ⊢ 0 ≤ (∫ (x : Space), (fun x => cc i / 2 * K x - cc i * zz i * (1 / ‖x - pt XX i‖ * (chi i x * u x) ^ 2) + cc i * (zz i ^ 2 * (4 - 3 * tt i) / 8) * (chi i x * u x) ^ 2) x) + …
  beta_reduce
  --> ⊢ 0 ≤ (∫ (x : Space), …) + …
  rw [integral_add (by fun_prop) (by fun_prop),integral_sub (by fun_prop) (by fun_prop)]
  --> ⊢ 0 ≤ (((∫ (a : Space), cc i / 2 * K a) - ∫ (a : Space), cc i * zz i * (1 / ‖a - pt XX i‖ * (chi i a * u a) ^ 2)) + ∫ (a : Space), … * (chi i a * u a) ^ 2) + …
  simp only [integral_const_mul]
  --> ⊢ 0 ≤ (((cc i / 2 * ∫ (a : Space), K a) - cc i * zz i * ∫ (a : Space), 1 / ‖a - pt XX i‖ * (chi i a * u a) ^ 2) + … * ∫ (a : Space), (chi i a * u a) ^ 2) + …
  have m:∫x,-zz i/‖x-pt XX i‖*(chi i x*u x)^2= -zz i*∫x,1/‖x-pt XX i‖*(chi i x*u x)^2 := by
    rw [←integral_const_mul];congr 1;ext x;/-> x : Space  ⊢ -zz i / ‖x - pt XX i‖ * (chi i x * u x) ^ 2 = -zz i * (1 / ‖x - pt XX i‖ * (chi i x * u x) ^ 2) -/ ring
  have n:∫x,orb i x*u x=∫x,Real.exp (-zz i*‖x-pt XX i‖)*(chi i x*u x) := by simp only [orb,mul_assoc]
  rw [k] at g c;rw [m] at g;rw [n,ww]
  --> c : … ≤ (∫ (x : Space), K x) + …
  --> g : … ≤ (∫ (x : Space), K x) / 2 + -zz i * ∫ (x : Space), 1 / ‖x - pt XX i‖ * (chi i x * u x) ^ 2
  --> ⊢ 0 ≤ … + cc i * tt i * (3 * zz i ^ 5 / (8 * Real.pi)) * (∫ (x : Space), Real.exp (-zz i * ‖x - pt XX i‖) * (chi i x * u x)) ^ 2
  linarith [mul_le_mul_of_nonneg_left g (mul_pos o.2.1 o.2.2.1).le,mul_le_mul_of_nonneg_left c (mul_pos o.2.1 (sub_pos.2 o.2.2.2.1)).le]
theorem orbN {i} (o:Ok i):∫x,orb i x^2 ≤ nn i := by
  have z:=zP o
  --> z : 0 < zz i
  have a:=o.1
  --> a : 0 < aa i
  have k:0<zz i+2*aa i*rho i := by unfold rho;/-> ⊢ 0 < zz i + 2 * aa i * (1.5 / zz i) -/ positivity
  have m:(0,0,0)∈hydrogenShells 1 := by simp [hydrogenShells]
  have h:=hydrogenState_orthonormal k m m
  --> h : ∫ (x : Space), hydrogenState (zz i + 2 * aa i * rho i) (0, 0, 0) x * hydrogenState (zz i + 2 * aa i * rho i) (0, 0, 0) x = if (0, 0, 0) = (0, 0, 0) then 1 else 0
  rw [if_pos rfl,←integral_sub_right_eq_self _ (pt XX i)] at h
  --> h : ∫ (x : Space), hydrogenState (zz i + 2 * aa i * rho i) (0, 0, 0) (x - pt XX i) * hydrogenState (zz i + 2 * aa i * rho i) (0, 0, 0) (x - pt XX i) ∂volume = 1
  refine (integral_mono_of_nonneg (.of_forall fun x=>sq_nonneg _) ((integrable_of_integral_eq_one h).const_mul (nn i)) (.of_forall fun x=>?_)).trans (by rw [integral_const_mul,h,mul_one])
  --> x : Space
  --> ⊢ orb i x ^ 2 ≤ (fun x => nn i * (hydrogenState (zz i + 2 * aa i * rho i) (0, 0, 0) (x - pt XX i) * hydrogenState (zz i + 2 * aa i * rho i) (0, 0, 0) (x - pt XX i))) x
  simp only [hydrogenState_zero k]
  --> ⊢ orb i x ^ 2 ≤ nn i * (√((zz i + 2 * aa i * rho i) ^ 3 / Real.pi) * Real.exp (-(zz i + 2 * aa i * rho i) * ‖x - pt XX i‖) * (√((zz i + 2 * aa i * rho i) ^ 3 / Real.pi) * Real.exp (-(zz i + 2 * aa i * rho i) * ‖x - pt XX i‖)))
  rw [mul_mul_mul_comm (√_),Real.mul_self_sqrt (by positivity),←mul_assoc,nn,div_mul_cancel₀ _ (by positivity),sq (orb i x)]
  --> ⊢ orb i x * orb i x ≤ Real.exp (2 * aa i * rho i ^ 2) * (… * …)
  simp only [orb,chi,←Real.exp_add,Real.exp_le_exp]
  --> ⊢ -zz i * ‖x - pt XX i‖ + -aa i * ‖x - pt XX i‖ ^ 2 + (-zz i * ‖x - pt XX i‖ + -aa i * ‖x - pt XX i‖ ^ 2) ≤ 2 * aa i * rho i ^ 2 + (-(zz i + 2 * aa i * rho i) * ‖x - pt XX i‖ + -(zz i + 2 * aa i * rho i) * ‖x - pt XX i‖)
  linarith [mul_nonneg a.le (sq_nonneg (‖x-pt XX i‖-rho i))]
theorem many (o:∀i<7,Ok i) (g:∀x,Good x) (ψ) (h:(molecule 19 10 nuclei).IsState ψ):mean (pairSum fun r=>1/r) ψ+nuclearRepulsion nuclei ≤ (molecule 19 10 nuclei).energy ψ+19*ee+2*∑i∈range 7,ww i*nn i := by
  have O (i) (h:i∈range 7):=o i (mem_range.1 h)
  --> O : ∀ i ∈ range 7, Ok i
  let v:=fun x:Space=> -∑i∈range 7,ZZ i/‖x-pt XX i‖
  have V:Weight v := by unfold v;/-> ⊢ Weight fun x => -∑ i ∈ range 7, ZZ i / ‖x - pt XX i‖ -/ fun_prop
  have T:Test ψ:=⟨h.1,h.2.1⟩
  have one (u) (hu:Test u): -ee*∫y,u y^2 ≤ form₁ v u u+∑i∈range 7,ww i*(∫y,orb i y*u y)^2 := by
    have a:=sum_nonneg fun i hi=>(loc (O i hi) hu).2
    --> a : 0 ≤ ∑ i ∈ range 7, ((∫ (x : Space), den i u x) + ww i * (∫ (x : Space), orb i x * u x) ^ 2)
    have I:=fun i hi=>(loc (O i hi) hu).1
    --> I : ∀ i ∈ range 7, Integrable (den i u) volume
    rw [sum_add_distrib,←integral_finsetSum _ I] at a
    --> a : 0 ≤ (∫ (a : Space), ∑ i ∈ range 7, den i u a) + ∑ x ∈ range 7, ww x * (∫ (x_1 : Space), orb x x_1 * u x_1) ^ 2
    have b:∫x,∑i∈range 7,den i u x ≤ ∫x,(gradSq u x/2+v x*u x^2+ee*u x^2) := by
      refine integral_mono (integrable_finsetSum _ I) (by fun_prop) fun x=>?_
      --> x : Space  ⊢ ∑ i ∈ range 7, den i u x ≤ gradSq u x / 2 + v x * u x ^ 2 + ee * u x ^ 2
      simp only [den,v,sum_add_distrib,←sum_mul,sum_sub_distrib]
      --> ⊢ (∑ i ∈ range 7, cc i * ex i ‖x - pt XX i‖) * (gradSq u x / 2) + (∑ x_1 ∈ range 7, qq x_1 ‖x - pt XX x_1‖ - ∑ x_1 ∈ range 7, ZZ x_1 / ‖x - pt XX x_1‖) * u x ^ 2 ≤ gradSq u x / 2 + (-∑ i ∈ range 7, ZZ i / ‖x - pt XX i‖) * u x ^ 2 + ee * u x ^ 2
      have:0 ≤ gradSq u x := by unfold gradSq;/-> ⊢ 0 ≤ ∑ k, pd (unit k) u x ^ 2 -/ positivity
      linarith [mul_le_mul_of_nonneg_right (g x).1 this,mul_le_mul_of_nonneg_right (g x).2 (sq_nonneg (u x))]
    rw [integral_add (by fun_prop) (by fun_prop),integral_add (by fun_prop) (by fun_prop),integral_div,integral_const_mul] at b
    --> b : … ≤ ((∫ (a : Space), gradSq u a) / 2 + ∫ (a : Space), v a * u a ^ 2) + ee * ∫ (a : Space), u a ^ 2
    rw [form₁_self V hu.trial];/-> ⊢ -ee * ∫ (y : Space), u y ^ 2 ≤ ((∫ (x : Space), gradSq u x) / 2 + ∫ (x : Space), v x * u x ^ 2) + … -/ linarith
  have w (i) (hi:i∈range 7):0 ≤ ww i := by
    have:=zP (O i hi)
    --> this : 0 < zz i
    obtain ⟨_,a,b,_⟩:=O i hi
    --> left✝ : 0 < aa i;  a : 0 < cc i;  b : 0 < tt i
    --> right✝ : tt i < 1 ∧ 0 < ZZ i ∧ 0 < mm i ∧ ∀ k < 3, |XX i k| < 6
    unfold ww;/-> ⊢ 0 ≤ cc i * tt i * (3 * zz i ^ 5 / (8 * Real.pi)) -/ positivity
  have F (s):=filling_squares (up:=10) s (by norm_num) h.2.2.1 T V (fun i hi=>by
    --> s i : ℕ;  hi : i ∈ range 7  ⊢ Rapid (orb i)
    have a:=zP (O i hi)
    --> a : 0 < zz i
    have b:=chiT (O i hi)
    --> b : Trial (chi i)
    show Rapid (orb i)
    unfold orb;fun_prop (disch:=positivity)) w one
  --> F : ∀ (s : ℕ), (↑(spinCount 19 10 s) * -ee - ∑ a ∈ range 7, ww a * ∫ (y : Space), orb a y ^ 2) * ∫ (x : Config 19), ψ x ^ 2 ≤ ∑ i with spin 10 i = s, ((∫ (x : Config 19), gradSqOf i ψ x) / 2 + ∫ (x : Config 19), v (x i) * ψ x ^ 2)
  have a:=add_spins (F 0) (F 1)
  --> a : ((↑(spinCount 19 10 0) * -ee - ∑ a ∈ range 7, ww a * ∫ (y : Space), orb a y ^ 2) * ∫ (x : Config 19), ψ x ^ 2) + (↑(spinCount 19 10 1) * -ee - ∑ a ∈ range 7, ww a * ∫ (y : Space), orb a y ^ 2) * ∫ (x : Config 19), ψ x ^ 2 ≤ ∑ i, ((∫ (x : Config 19), gradSqOf i ψ x) / 2 + ∫ (x : Config 19), v (x i) * ψ x ^ 2)
  rw [h.2.2.2,show spinCount 19 10 0=10 by decide,show spinCount 19 10 1=9 by decide,sum_add_distrib] at a
  --> a : (↑10 * -ee - …) * 1 + (↑9 * -ee - …) * 1 ≤ ∑ x, (∫ (x_1 : Config 19), gradSqOf x ψ x_1) / 2 + ∑ x, ∫ (x_1 : Config 19), v (x_1 x) * ψ x_1 ^ 2
  have b:=sum_le_sum fun i hi=>mul_le_mul_of_nonneg_left (orbN (O i hi)) (w i hi)
  --> b : ∑ i ∈ range 7, ww i * ∫ (x : Space), orb i x ^ 2 ≤ ∑ i ∈ range 7, ww i * nn i
  have p (x):(molecule 19 10 nuclei).potential x*ψ x^2=pairSum (fun r=>1/r) x*ψ x^2+(∑i,v (x i)*ψ x^2)+nuclearRepulsion nuclei*ψ x^2 := by
    simp only [molecule,coulomb,nuc,pairSum,v,←sum_mul,sum_sub_distrib,sum_neg_distrib];/-> ⊢ (∑ x_1, ∑ j < x_1, 1 / ‖x x_1 - x j‖ - ∑ x_1, ∑ i ∈ range 7, ZZ i / ‖x x_1 - pt XX i‖ + nuclearRepulsion nuclei) * ψ x ^ 2 = (∑ x_1, ∑ j < x_1, 1 / ‖x x_1 - x j‖) * ψ x ^ 2 + (-∑ x_1, ∑ i ∈ range 7, ZZ i / ‖x x_1 - pt XX i‖) * ψ x ^ 2 + nuclearRepulsion nuclei * ψ x ^ 2 -/ ring
  have I:Integrable fun x=>pairSum (fun r=>1/r) x*ψ x^2 := by unfold pairSum;/-> ⊢ Integrable (fun x => (∑ i, ∑ j < i, (fun r => 1 / r) ‖x i - x j‖) * ψ x ^ 2) volume -/ fun_prop
  have J (i):Integrable fun x=>v (x i)*ψ x^2 := by unfold v;/-> ⊢ Integrable (fun x => (-∑ i_1 ∈ range 7, ZZ i_1 / ‖x i - pt XX i_1‖) * ψ x ^ 2) volume -/ fun_prop
  have K:=integrable_finsetSum univ fun i _=>J i
  --> K : Integrable (fun a => ∑ i, v (a i) * ψ a ^ 2) volume
  rw [energy_eq (regular_molecule _ _ _).weight T.trial]
  --> ⊢ … ≤ (∑ i, (∫ (x : Config 19), gradSqOf i ψ x) / (2 * (molecule 19 10 nuclei).mass i) + ∫ (x : Fin 19 → Space), (molecule 19 10 nuclei).potential x * ψ x ^ 2) + 19 * ee + 2 * ∑ i ∈ range 7, ww i * nn i
  simp only [p]
  --> ⊢ … ≤ (… + ∫ (x : Fin 19 → Space), pairSum (fun r => 1 / r) x * ψ x ^ 2 + ∑ i, v (x i) * ψ x ^ 2 + nuclearRepulsion nuclei * ψ x ^ 2) + 19 * ee + 2 * ∑ i ∈ range 7, ww i * nn i
  rw [integral_add (by exact I.add K) (by fun_prop),integral_add I K,integral_finsetSum _ fun i _=>J i,integral_const_mul,h.2.2.2]
  --> ⊢ … ≤ … + (((∫ (a : Fin 19 → Space), pairSum (fun r => 1 / r) a * ψ a ^ 2) + ∑ i, ∫ (a : Fin 19 → Space), v (a i) * ψ a ^ 2) + nuclearRepulsion nuclei * 1) + 19 * ee + 2 * ∑ i ∈ range 7, ww i * nn i
  simp only [molecule,mean,mul_one]
  --> ⊢ (∫ (x : Fin 19 → Space), pairSum (fun r => 1 / r) x * ψ x ^ 2) + nuclearRepulsion nuclei ≤ ∑ x, (∫ (x_1 : Config 19), gradSqOf x ψ x_1) / 2 + (((∫ (x : Fin 19 → Space), pairSum (fun r => 1 / r) x * ψ x ^ 2) + …) + nuclearRepulsion nuclei) + 19 * ee + 2 * ∑ i ∈ range 7, ww i * nn i
  push_cast at a;/-> a : (10 * -ee - …) * 1 + (9 * -ee - …) * 1 ≤ … -/ linarith
end
end

-- Module Main
theorem Facts.A (h : _root_.Facts) : A.Facts := …  -- left out, as it's much like another proof
section
open QM Numerics in
theorem fin (h:A.Facts) : quantity ∈ Set.Icc 0 78.453 := by
  obtain ⟨a,b,c,d,e,f,g,k⟩ := h
  --> a : ∀ i < 10, 0 < W0 i i;  b : ∀ i < 9, 0 < W1 i i;  c : ∀ i < MM, 0 < al i
  --> d : ∀ i < 7, 0 < aa i ∧ 0 < cc i ∧ 0 < tt i ∧ tt i < 1 ∧ 0 < ZZ i ∧ 0 < mm i ∧ ∀ k < 3, |XX i k| < 6
  --> e : tree 22 0 0 0 30 = 0;  f : ∑ i ∈ Finset.range 7, cc i * ex i 24 ≤ 1
  --> g : ∑ i ∈ Finset.range 7, (ZZ i * (1 / 24) + mm i * ex i 24) ≤ ee
  --> k : EE + 19 * ee + 2 * ∑ i ∈ Finset.range 7, ww i * nn i < 78.453 ∧ True
  have u := upper a b c
  --> u : (molecule 19 10 nuclei).groundEnergy ≤ nuclearRepulsion nuclei + EE
  have v : (molecule 19 10 nuclei).groundEnergy < nuclearRepulsion nuclei+78.453-19*ee-2*∑ i∈Finset.range 7,ww i*nn i := by linarith
  apply (regular_molecule _ _ _).groundValue_mem
  --> ⊢ ∀ᶠ (ψ : Config 19 → ℝ) in nearGround (molecule 19 10 nuclei), mean (pairSum fun r => 1 / r) ψ ∈ Set.Icc 0 78.453
  filter_upwards [nearGround_state v] with ψ hp
  --> ψ : Config 19 → ℝ
  --> hp : (molecule 19 10 nuclei).IsState ψ ∧ (molecule 19 10 nuclei).energy ψ < nuclearRepulsion nuclei + 78.453 - 19 * ee - 2 * ∑ i ∈ Finset.range 7, ww i * nn i
  constructor
  --> ⊢ 0 ≤ mean (pairSum fun r => 1 / r) ψ
  · unfold mean pairSum; /-> ⊢ 0 ≤ ∫ (x : Fin 19 → Space), (∑ i, ∑ j < i, (fun r => 1 / r) ‖x i - x j‖) * ψ x ^ 2 -/ positivity
  --> ⊢ mean (pairSum fun r => 1 / r) ψ ≤ 78.453
  · linarith [many d (everyw d e f g) ψ hp.1,hp.2]
theorem main : Facts → Claim (0) ∧ ¬Claim (78.4531) := fun h => ⟨(fin h.A).1,by
  --> ⊢ ¬Claim 78.4531
  have := (fin h.A).2
  --> this : quantity ≤ 78.453
  unfold Claim; /-> ⊢ ¬78.4531 ≤ quantity -/ linarith⟩
end
```
